# BSi¹⁶⁺: spin contact: bounds proved in Lean

## Problem

I want rigorous lower and upper bounds on the Fermi contact spin density in the lowest state of BSi¹⁶⁺ with its nuclei 0.9 bohr apart, among the states with 2 of the 3 spins up. That is the density of spin-up electrons less that of spin-down electrons at the boron nucleus at (0, 0, 0.663), in bohr⁻³. The Hamiltonian is the nonrelativistic Coulomb one, with fixed point nuclei, whose positions the Lean file below gives in bohr. If the lowest level is degenerate, I want the least value over its real wave functions.

## Result

The exact value is between -7306 and 11900.1.

## The claim in Lean 4

```lean
import Mathlib

open MeasureTheory

abbrev Space := EuclideanSpace ℝ (Fin 3)

/-- `N` quantum particles: their masses, their potential energy, and a condition on their wave function. -/
structure Particles (N : ℕ) where
  mass : Fin N → ℝ
  potential : (Fin N → Space) → ℝ
  Allowed : ((Fin N → Space) → ℝ) → Prop

def Particles.IsState {N : ℕ} (S : Particles N) (ψ : (Fin N → Space) → ℝ) : Prop :=
  ContDiff ℝ (⊤ : ℕ∞) ψ ∧ HasCompactSupport ψ ∧ S.Allowed ψ ∧ ∫ x, ψ x ^ 2 = 1

noncomputable def kinetic {N : ℕ} (mass : Fin N → ℝ) (ψ : (Fin N → Space) → ℝ)
    (x : Fin N → Space) : ℝ :=
  ∑ i, ∑ k, fderiv ℝ ψ x (Pi.single i (EuclideanSpace.single k 1)) ^ 2 / (2 * mass i)

noncomputable def Particles.energy {N : ℕ} (S : Particles N) (ψ : (Fin N → Space) → ℝ) : ℝ :=
  ∫ x, (kinetic S.mass ψ x + S.potential x * ψ x ^ 2)

noncomputable def Particles.groundEnergy {N : ℕ} (S : Particles N) : ℝ :=
  sInf (S.energy '' {ψ | S.IsState ψ})

/-- The Pauli principle for electrons, of which the first `up` have spin up and the rest spin down. -/
def Pauli {N : ℕ} (up : ℕ) (ψ : (Fin N → Space) → ℝ) : Prop :=
  ∀ i j : Fin N, i ≠ j → (i.val < up ↔ j.val < up) → ∀ x, ψ (x ∘ Equiv.swap i j) = -ψ x

/-- The Coulomb energy of electrons at `x`, among nuclei given as (charge, position). -/
noncomputable def coulomb {N : ℕ} (nuclei : List (ℝ × Space)) (x : Fin N → Space) : ℝ :=
  ∑ i, ((∑ j ∈ Finset.Iio i, 1 / ‖x i - x j‖) - (nuclei.map fun n => n.1 / ‖x i - n.2‖).sum)

/-- The Coulomb repulsion of the nuclei, with each pair counted once. -/
noncomputable def nuclearRepulsion : List (ℝ × Space) → ℝ
  | [] => 0
  | n :: rest => (rest.map fun m => n.1 * m.1 / ‖n.2 - m.2‖).sum + nuclearRepulsion rest

/-- `N` electrons, `up` of them with spin up, among fixed nuclei. -/
noncomputable def molecule (N up : ℕ) (nuclei : List (ℝ × Space)) : Particles N where
  mass _ := 1
  potential x := coulomb nuclei x + nuclearRepulsion nuclei
  Allowed := Pauli up

/-- The same particles, with a further condition on their wave function. -/
def Particles.restrict {N : ℕ} (S : Particles N) (P : ((Fin N → Space) → ℝ) → Prop) : Particles N :=
  { S with Allowed := fun ψ => S.Allowed ψ ∧ P ψ }

/-- The same particles, with `V` added to their potential energy. -/
def Particles.perturb {N : ℕ} (S : Particles N) (V : (Fin N → Space) → ℝ) : Particles N :=
  { S with potential := fun x => S.potential x + V x }

/-- The energy levels, by the min-max principle. They are counted from 0, with multiplicity. -/
noncomputable def Particles.level {N : ℕ} (S : Particles N) (k : ℕ) : ℝ :=
  sInf {E | ∃ ψ : Fin (k + 1) → (Fin N → Space) → ℝ, ∀ c : Fin (k + 1) → ℝ, ∑ a, c a ^ 2 = 1 →
    S.IsState (∑ a, c a • ψ a) ∧ S.energy (∑ a, c a • ψ a) ≤ E}

noncomputable def mean {N : ℕ} (f ψ : (Fin N → Space) → ℝ) : ℝ :=
  ∫ x, f x * ψ x ^ 2

/-- The value of `A` in the ground state, or its least value if there are several: the lower limit of
`A ψ` as the energy of `ψ` tends to the lowest. -/
noncomputable def Particles.groundValue {N : ℕ} (S : Particles N) (A : ((Fin N → Space) → ℝ) → ℝ) : ℝ :=
  sSup {a | ∃ ε > 0, ∀ ψ, S.IsState ψ → S.energy ψ ≤ S.groundEnergy + ε → a ≤ A ψ}

/-- The ground state's mean of a singular function, given as the limit of `f a` as `a` falls to 0. -/
noncomputable def Particles.singularMean {N : ℕ} (S : Particles N)
    (f : ℝ → (Fin N → Space) → ℝ) : ℝ :=
  Filter.liminf (fun a => S.groundValue (mean (f a))) (nhdsWithin 0 (Set.Ioi 0))

/-- As `a` falls to 0, `spike a ‖y‖` tends to Dirac's delta function in three dimensions. -/
noncomputable def spike (a r : ℝ) : ℝ :=
  3 * a ^ 2 / (4 * Real.pi * Real.sqrt (r ^ 2 + a ^ 2) ^ 5)

/-- The sum of `g` over the electrons with spin up, less its sum over those with spin down. -/
noncomputable def spinSum {N : ℕ} (up : ℕ) (g : Space → ℝ) (x : Fin N → Space) : ℝ :=
  ∑ i : Fin N, if i.val < up then g (x i) else -g (x i)

noncomputable def nuclei : List (ℝ × Space) :=
  [(14, !₂[0, 0, -0.237]), (5, !₂[0, 0, 0.663])]

noncomputable def quantity : ℝ :=
  (molecule 3 2 nuclei).singularMean fun a => spinSum 2 fun y => spike a ‖y - !₂[0, 0, 0.663]‖

def Claim (bound : ℝ) : Prop :=
  bound ≤ quantity
```

No numerical facts are assumed, so `Facts` below is just `True`.

## Proof

Comments that start with `-->` or `/->` are Lean's own output: what is new in the first goal and its hypotheses before the next tactic, apart from very long entries. In them, … is a subterm that hasn't changed since that goal or hypothesis was last shown.

```lean
noncomputable section
namespace W
abbrev X := Fin 3 → Space
abbrev Sm (f:X→ℝ) := ContDiff ℝ (⊤:ℕ∞) f
def e (i k:Fin 3):X := Pi.single i (EuclideanSpace.single k 1)
def D (i k:Fin 3) (f:X→ℝ) (x:X) := fderiv ℝ f x (e i k)
structure Te (f:X→ℝ):Prop where
 s : Sm f
 c : HasCompactSupport f
variable {f g:X→ℝ} {i j k:Fin 3} {a:ℝ} {y:X→Space} {x:X}
lemma df (h:Sm f) (x:X) : HasFDerivAt f (fderiv ℝ f x) x := (h.differentiable (by simp) x).hasFDerivAt
lemma dc (h:Sm f) (i k) : Continuous (D i k f) := (h.continuous_fderiv (by simp)).clm_apply continuous_const
lemma dm (h:Sm f) (b:Sm g) : D i k (fun x=>f x*g x) x=f x*D i k g x+g x*D i k f x := by
 simp [D,((df h x).fun_mul (df b x)).fderiv]
lemma Te.int (h:Te f) (c:Continuous g) (z:∀x,f x=0 → (∀i k,D i k f x=0) → g x=0) : Integrable g := …  -- left out, as it's much like another proof
def H (f:X→ℝ) (v:ℝ) := Integrable f ∧ ∫x,f x=v
lemma hi (h:Integrable f):H f (∫x,f x) := ⟨h,rfl⟩
lemma H.add {b} (h:H f a) (l:H g b):H (fun x=>f x+g x) (a+b) := ⟨h.1.add l.1,by rw [integral_add h.1 l.1,h.2,l.2]⟩
lemma H.sub {b} (h:H f a) (l:H g b):H (fun x=>f x-g x) (a-b) := ⟨h.1.sub l.1,by rw [integral_sub h.1 l.1,h.2,l.2]⟩
lemma H.mul (h:H f a) (c:ℝ):H (fun x=>c*f x) (c*a) := ⟨h.1.const_mul c,by rw [integral_const_mul,h.2]⟩
lemma hs (S:Finset (Fin 3)) {f:Fin 3→X→ℝ} {a:Fin 3→ℝ} (h:∀i,H (f i) (a i)):H (fun x=>∑i∈S,f i x) (∑i∈S,a i) := …  -- left out, as it's much like another proof
lemma H.le {b} (h:H f a) (l:H g b) (p:∀x,f x ≤ g x):a ≤ b := by rw [←h.2,←l.2];exact integral_mono h.1 l.1 p
lemma H.eq (h:H f a) (p:∀x,f x=g x):H g a := funext p ▸ h
lemma Te.m (h:Te f) (c:Continuous g):H (fun x=>g x*f x^2) (mean g f) :=
 hi (h.int (c.mul (h.s.continuous.pow 2)) (by intros;/-> x✝ : X;  a✝¹ : f x✝ = 0;  a✝ : ∀ (i k : Fin 3), D i k f x✝ = 0  ⊢ g x✝ * f x✝ ^ 2 = 0 -/ simp [*]))
def G (i:Fin 3) (f:X→ℝ) (x:X) := ∑k,D i k f x^2/2
def K (i:Fin 3) (g f:X→ℝ) := ∫x,g x*G i f x
lemma Te.kin (h:Te f) (c:Continuous g) (i):H (fun x=>g x*G i f x) (K i g f) :=
 hi (h.int (by have:=dc h.s;unfold G;fun_prop) (by intros;/-> x✝ : X;  a✝¹ : f x✝ = 0;  a✝ : ∀ (i k : Fin 3), D i k f x✝ = 0  ⊢ g x✝ * G i f x✝ = 0 -/ simp [G, *]))
lemma ibp (h:Te f) (s:Sm g) (i k):H (fun x=>D i k g x*f x^2+2*g x*f x*D i k f x) 0 := by
 have q:Sm (fun x=>f x*f x):=h.s.mul h.s
 have A:Integrable (fun x=>D i k g x*(f x*f x)):=h.int ((dc s i k).mul q.continuous) (by intros;/-> x✝ : X;  a✝¹ : f x✝ = 0;  a✝ : ∀ (i k : Fin 3), D i k f x✝ = 0  ⊢ D i k g x✝ * (f x✝ * f x✝) = 0 -/ simp [*])
 have B:Integrable (fun x=>g x*D i k (fun x=>f x*f x) x):=h.int (s.continuous.mul (dc q i k)) (by intro x z _;/-> x : X;  z : f x = 0;  a✝ : ∀ (i k : Fin 3), D i k f x = 0  ⊢ g x * D i k (fun x => f x * f x) x = 0 -/ simp [dm h.s h.s,z])
 have C:=integral_mul_fderiv_eq_neg_fderiv_mul_of_integrable A B (h.int (s.continuous.mul q.continuous) (by intro x z _;simp [z])) (fun x _=>(df s x).differentiableAt) (fun x _=>(df q x).differentiableAt)
 --> C : ∫ (x : X), g x * (fderiv ℝ (fun x => f x * f x) x) (e i k) = -∫ (x : X), (fderiv ℝ g x) (e i k) * (f x * f x)
 convert (hi A).add (hi B) using 1
 --> ⊢ … = fun x => D i k g x * (f x * f x) + g x * D i k (fun x => f x * f x) x
 · ext x;rw [dm h.s h.s];/-> x : X  ⊢ … = D i k g x * (f x * f x) + g x * (f x * D i k f x + f x * D i k f x) -/ ring
 --> ⊢ 0 = (∫ (x : X), D i k g x * (f x * f x)) + ∫ (x : X), g x * D i k (fun x => f x * f x) x
 · unfold D;/-> ⊢ 0 = (∫ (x : X), (fderiv ℝ g x) (e i k) * (f x * f x)) + ∫ (x : X), g x * (fderiv ℝ (fun x => f x * f x) x) (e i k) -/ linarith
def u (a:ℝ) (y:X→Space) (x:X) := (√(‖y x‖^2+a^2))⁻¹
lemma u0 (a y x):0 ≤ u a y x := by unfold u;/-> ⊢ 0 ≤ (√(‖y x‖ ^ 2 + a ^ 2))⁻¹ -/ positivity
lemma uq (p:0<a) (y x):(‖y x‖^2+a^2)*u a y x^2=1 := by
 rw [u,inv_pow,Real.sq_sqrt (by positivity)];/-> ⊢ (‖y x‖ ^ 2 + a ^ 2) * (‖y x‖ ^ 2 + a ^ 2)⁻¹ = 1 -/ field_simp
lemma ur (p:0<a) (y x):‖y x‖^2*u a y x^2 ≤ 1 := by nlinarith [uq p y x,sq_nonneg (a*u a y x)]
lemma ua (p:0<a) (y x):u a y x ≤ a⁻¹ := inv_anti₀ p (Real.le_sqrt_of_sq_le (by nlinarith))
structure Y (i:Fin 3) (y:X→Space):Prop where
 s:ContDiff ℝ (⊤:ℕ∞) y
 d:∀x k (t:ℝ),y (x+t•e i k)=y x+t•EuclideanSpace.single k 1
lemma Y.us (h:Y i y) (p:0<a):Sm (u a y) :=
 (((h.s.norm_sq ℝ).add contDiff_const).sqrt (fun x=>by positivity)).inv (fun x=>by positivity)
lemma Y.cs (h:Y i y) (k):Sm (fun x=>y x k) := contDiff_euclidean.1 h.s k
lemma dl (h:Sm f):D i k f x=deriv (fun t:ℝ=>f (x+t•e i k)) 0 := ((df h x).differentiableAt.lineDeriv_eq_fderiv).symm
lemma ns (v:Space):‖v‖^2=v 0^2+v 1^2+v 2^2 := by simp [EuclideanSpace.norm_sq_eq,Fin.sum_univ_three]
lemma Y.cd (h:Y i y):D i k (fun x=>y x k) x=1 := by rw [dl (h.cs k)];/-> ⊢ deriv (fun t => (y (x + t • e i k)).ofLp k) 0 = 1 -/ simp [h.d]
lemma Y.ud (h:Y i y) (p:0<a):D i k (u a y) x= -y x k*u a y x^3 := by
 have z (t:ℝ):‖y x+t•EuclideanSpace.single k 1‖^2+a^2=‖y x‖^2+a^2+t*(t+2*y x k) := by
  rw [ns,ns];/-> ⊢ (y x + t • EuclideanSpace.single k 1).ofLp 0 ^ 2 + (y x + t • EuclideanSpace.single k 1).ofLp 1 ^ 2 + (y x + t • EuclideanSpace.single k 1).ofLp 2 ^ 2 + a ^ 2 = (y x).ofLp 0 ^ 2 + (y x).ofLp 1 ^ 2 + (y x).ofLp 2 ^ 2 + a ^ 2 + t * (t + 2 * (y x).ofLp k) -/ fin_cases k <;> simp <;> ring
 rw [dl (h.us p)];simp only [u,h.d,z]
 --> ⊢ deriv (fun t => (√(‖y x‖ ^ 2 + a ^ 2 + t * (t + 2 * (y x).ofLp k)))⁻¹) 0 = -(y x).ofLp k * (√(‖y x‖ ^ 2 + a ^ 2))⁻¹ ^ 3
 have I:=hasDerivAt_id' (0:ℝ)
 --> I : HasDerivAt (fun x => x) 1 0
 rw [((((I.fun_mul (I.add_const (2*y x k))).const_add (‖y x‖^2+a^2)).sqrt (by rw [zero_mul];positivity)).fun_inv (by rw [zero_mul];positivity)).deriv]
 --> ⊢ -((1 * (0 + 2 * (y x).ofLp k) + 0 * 1) / (2 * √(‖y x‖ ^ 2 + a ^ 2 + 0 * (0 + 2 * (y x).ofLp k)))) / √(‖y x‖ ^ 2 + a ^ 2 + 0 * (0 + 2 * (y x).ofLp k)) ^ 2 = …
 simp only [zero_mul,add_zero];/-> ⊢ -(1 * (0 + 2 * (y x).ofLp k) / (2 * √(‖y x‖ ^ 2 + a ^ 2))) / √(‖y x‖ ^ 2 + a ^ 2) ^ 2 = … -/ ring
def v (y:X→Space) (x:X) := ‖y x‖⁻¹
lemma v0 (y x):0 ≤ v y x := by unfold v;/-> ⊢ 0 ≤ ‖y x‖⁻¹ -/ positivity
lemma hyd (h:Te f) (Z:Y i y) (s:Sm g) (g0:∀x,0 ≤ g x) (b:X→ℝ) (m c:ℝ) (m0:0 < m) (c0:0<c)
 (d:∀x k,D i k g x= -y x k*b x) (l:∀x,‖y x‖^2*b x ≤ (2-m)*g x):
 Integrable (fun x=>g x*v y x*f x^2) ∧ (∫x,g x*v y x*f x^2) ≤ (2*K i g f+c^2*mean g f)/(c*m) := by
 set C:=(2*K i g f+c^2*mean g f)/(c*m)
 --> ⊢ Integrable (fun x => g x * v y x * f x ^ 2) volume ∧ ∫ (x : X), g x * v y x * f x ^ 2 ≤ C
 have I {a} (p:0<a):=h.m (s.mul (Z.us p)).continuous
 --> I : ∀ {a : ℝ}, 0 < a → H (fun x => g x * u a y x * f x ^ 2) (mean (fun x => g x * u a y x) f)
 have A {a} (p:0<a):mean (fun x=>g x*u a y x) f ≤ C := by
  have q:=s.mul (Z.us p)
  --> q : ContDiff ℝ ↑⊤ fun x => g x * u a y x
  have:=((I p).mul (c*m)).le ((((h.kin s.continuous i).mul 2).add ((h.m s.continuous).mul (c^2))).add ((hs .univ fun k=>ibp h ((Z.cs k).mul q) i k).mul c)) (fun x=>by
   --> x : X
   --> ⊢ c * m * (g x * u a y x * f x ^ 2) ≤ 2 * (g x * G i f x) + c ^ 2 * (g x * f x ^ 2) + c * ∑ i_1, (D i i_1 (fun x => (y x).ofLp i_1 * (g x * u a y x)) x * f x ^ 2 + 2 * ((y x).ofLp i_1 * (g x * u a y x)) * f x * D i i_1 f x)
   simp only [dm (Z.cs _) q,dm s (Z.us p),Z.cd,Z.ud p,d,G]
   --> ⊢ c * m * (g x * u a y x * f x ^ 2) ≤ 2 * (g x * ∑ k, D i k f x ^ 2 / 2) + c ^ 2 * (g x * f x ^ 2) + c * ∑ x_1, (((y x).ofLp x_1 * (g x * (-(y x).ofLp x_1 * u a y x ^ 3) + u a y x * (-(y x).ofLp x_1 * b x)) + g x * u a y x * 1) * f x ^ 2 + 2 * ((y x).ofLp x_1 * (g x * u a y x)) * f x * D i x_1 f x)
   have w:=u0 a y x
   --> w : 0 ≤ u a y x
   have:=g0 x
   --> this : 0 ≤ g x
   have r:=sub_nonneg.2 (ur p y x)
   --> r : 0 ≤ 1 - ‖y x‖ ^ 2 * u a y x ^ 2
   have A:0 ≤ g x*∑k,(D i k f x+c*y x k*u a y x*f x)^2:=by positivity
   have B:=mul_nonneg r (show 0 ≤ g x*f x^2*(c^2+c*u a y x) by positivity)
   --> B : 0 ≤ (1 - ‖y x‖ ^ 2 * u a y x ^ 2) * (g x * f x ^ 2 * (c ^ 2 + c * u a y x))
   have E:=mul_nonneg (sub_nonneg.2 (l x)) (show 0 ≤ c*u a y x*f x^2 by positivity)
   --> E : 0 ≤ ((2 - m) * g x - ‖y x‖ ^ 2 * b x) * (c * u a y x * f x ^ 2)
   simp only [ns,Fin.sum_univ_three] at A B E ⊢
   --> A : 0 ≤ g x * ((D i 0 f x + c * (y x).ofLp 0 * u a y x * f x) ^ 2 + (D i 1 f x + c * (y x).ofLp 1 * u a y x * f x) ^ 2 + (D i 2 f x + c * (y x).ofLp 2 * u a y x * f x) ^ 2)
   --> B : 0 ≤ (1 - ((y x).ofLp 0 ^ 2 + (y x).ofLp 1 ^ 2 + (y x).ofLp 2 ^ 2) * u a y x ^ 2) * …
   --> E : 0 ≤ ((2 - m) * g x - ((y x).ofLp 0 ^ 2 + (y x).ofLp 1 ^ 2 + (y x).ofLp 2 ^ 2) * b x) * (c * u a y x * f x ^ 2)
   --> ⊢ (long)
   linarith)
  --> this : c * m * mean (fun x => g x * u a y x) f ≤ 2 * K i g f + c ^ 2 * mean g f + c * ∑ i, 0
  rw [le_div_iff₀ (by positivity)];simp at this;/-> this : c * m * mean (fun x => g x * u a y x) f ≤ 2 * K i g f + c ^ 2 * mean g f  ⊢ mean (fun x => g x * u a y x) f * (c * m) ≤ 2 * K i g f + c ^ 2 * mean g f -/ linarith
 have P (a x):0 ≤ g x*u a y x*f x^2:=mul_nonneg (mul_nonneg (g0 x) (u0 ..)) (sq_nonneg _)
 have Q (x):0 ≤ g x*v y x*f x^2:=mul_nonneg (mul_nonneg (g0 x) (v0 ..)) (sq_nonneg _)
 have p (n:ℕ):(0:ℝ)<1/(n+1):=by positivity
 have B:∫⁻x,ENNReal.ofReal (g x*v y x*f x^2) ≤ ENNReal.ofReal C := by
  refine le_trans (lintegral_mono fun x=>?_) ((lintegral_liminf_le' (u:=Filter.atTop) fun n=>(I (p n)).1.aemeasurable.ennreal_ofReal).trans ?_)
  --> x : X
  --> ⊢ … ≤ Filter.liminf (fun i => ENNReal.ofReal (g x * u (1 / (↑i + 1)) y x * f x ^ 2)) Filter.atTop
  · by_cases z:y x=0
    --> z : y x = 0
    · simp [v,z]
    --> z : ¬y x = 0
    have t:ContinuousAt (fun a=>u a y x) 0:=ContinuousAt.inv₀ (by fun_prop) (by simpa using z)
    have:=(ENNReal.tendsto_ofReal (((t.tendsto.comp tendsto_one_div_add_atTop_nhds_zero_nat).const_mul (g x)).mul_const (f x^2))).liminf_eq.ge
    --> this : ENNReal.ofReal (g x * u 0 y x * f x ^ 2) ≤ Filter.liminf (fun a => ENNReal.ofReal (g x * ((fun a => u a y x) ∘ fun n => 1 / (↑n + 1)) a * f x ^ 2)) Filter.atTop
    simpa [u,v] using this
  --> ⊢ Filter.liminf (fun i => ∫⁻ (a : X), ENNReal.ofReal (g a * u (1 / (↑i + 1)) y a * f a ^ 2)) Filter.atTop ≤ ENNReal.ofReal C
  · refine Filter.liminf_le_of_frequently_le' (.of_forall fun n=>?_)
    --> n : ℕ  ⊢ ∫⁻ (a : X), ENNReal.ofReal (g a * u (1 / (↑n + 1)) y a * f a ^ 2) ≤ ENNReal.ofReal C
    rw [←ofReal_integral_eq_lintegral_ofReal (I (p n)).1 (.of_forall (P _))]
    --> ⊢ ENNReal.ofReal (∫ (x : X), g x * u (1 / (↑n + 1)) y x * f x ^ 2) ≤ ENNReal.ofReal C
    exact ENNReal.ofReal_le_ofReal (A (p n))
 have J:Integrable (fun x=>g x*v y x*f x^2):=⟨((s.continuous.measurable.mul Z.s.continuous.norm.measurable.inv).mul (h.s.continuous.pow 2).measurable).aestronglyMeasurable,(hasFiniteIntegral_iff_ofReal (.of_forall Q)).2 (B.trans_lt (by simp))⟩
 rw [←ofReal_integral_eq_lintegral_ofReal J (.of_forall Q)] at B
 --> B : ENNReal.ofReal (∫ (x : X), g x * v y x * f x ^ 2) ≤ ENNReal.ofReal C
 exact ⟨J,(ENNReal.ofReal_le_ofReal_iff ((integral_nonneg (P 1)).trans (A one_pos))).1 B⟩
def T (i:Fin 3) (f:X→ℝ):=∫x,G i f x
def N (f:X→ℝ):=∫x,f x^2
lemma Te.t (h:Te f) (i):H (G i f) (T i f) := by simpa [K,T] using h.kin (continuous_const (y:=1)) i
lemma Te.n (h:Te f):H (fun x=>f x^2) (N f) := by simpa [mean,N] using h.m (continuous_const (y:=1))
lemma hy (h:Te f) (Z:Y i y) (c:ℝ) (p:0<c:=by norm_num):H (fun x=>v y x*f x^2) (mean (v y) f) ∧ mean (v y) f ≤ (2*T i f+c^2*N f)/(c*2) := by
 simpa [H,mean,K,T,N] using hyd (g:=fun _=>1) h Z contDiff_const (by simp) 0 2 c two_pos p (by simp [D]) (by simp)
def z (c:Space) (i:Fin 3) (x:X):=x i-c
lemma yz (c i):Y i (z c i):=⟨by unfold z;fun_prop,by intros;simp [z,e];/-> x✝ : X;  t✝ : ℝ  ⊢ x✝ i + t✝ • EuclideanSpace.single k✝ 1 - c = x✝ i - c + t✝ • EuclideanSpace.single k✝ 1 -/ abel⟩
def A:Space:=!₂[0,0,-0.237]
def B:Space:=!₂[0,0,0.663]
def R (x:X):=∑i,∑j∈Finset.Iio i,1/‖x i-x j‖
def V (i:Fin 3) (x:X):=14*v (z A i) x+5*v (z B i) x
def At (i:Fin 3) (f:X→ℝ):=14*mean (v (z A i)) f+5*mean (v (z B i)) f
lemma Te.att (h:Te f) (i):H (fun x=>V i x*f x^2) (At i f):=
 (((hy h (yz A i) 1).1.mul 14).add ((hy h (yz B i) 1).1.mul 5)).eq (by intro x;unfold V;/-> x : X  ⊢ 14 * (v (z A i) x * f x ^ 2) + 5 * (v (z B i) x * f x ^ 2) = (14 * v (z A i) x + 5 * v (z B i) x) * f x ^ 2 -/ ring)
lemma Te.r (h:Te f):H (fun x=>R x*f x^2) (mean R f):=by
 refine hi ?_
 --> ⊢ Integrable (fun x => R x * f x ^ 2) volume
 simp only [R,Finset.sum_mul,one_div]
 --> ⊢ Integrable (fun x => ∑ x_1, ∑ i < x_1, ‖x x_1 - x i‖⁻¹ * f x ^ 2) volume
 refine integrable_finset_sum _ fun i _=>integrable_finset_sum _ fun j l=>?_
 --> i : Fin 3;  x✝ : i ∈ Finset.univ;  j : Fin 3;  l : j ∈ Finset.Iio i
 --> ⊢ Integrable (fun x => ‖x i - x j‖⁻¹ * f x ^ 2) volume
 exact (hy (i:=i) (y:=fun x=>x i-x j) h ⟨by fun_prop,by intros;simp [e,(Finset.mem_Iio.1 l).ne];abel⟩ 1).1.1
abbrev M:=molecule 3 2 nuclei
def Q (f:X→ℝ):=(∑i,(T i f-At i f))+mean R f
lemma Te.q (h:Te f):H (fun x=>(∑i,(G i f x-V i x*f x^2))+R x*f x^2) (Q f):=(hs _ fun i=>(h.t i).sub (h.att i)).add h.r
lemma te (h:M.IsState f):Te f:=⟨h.1,h.2.1⟩
lemma n1 (h:M.IsState f):N f=1:=h.2.2.2
lemma en (h:M.IsState f):M.energy f=Q f+nuclearRepulsion nuclei:=by
 have q:=(te h).q.add ((te h).n.mul (nuclearRepulsion nuclei))
 --> q : H (fun x => ∑ i, (G i f x - V i x * f x ^ 2) + R x * f x ^ 2 + nuclearRepulsion nuclei * f x ^ 2) (Q f + nuclearRepulsion nuclei * N f)
 rw [n1 h,mul_one] at q
 --> q : H … (Q f + nuclearRepulsion nuclei)
 refine (q.eq fun x=>?_).2
 --> x : X
 --> ⊢ ∑ i, (G i f x - V i x * f x ^ 2) + R x * f x ^ 2 + nuclearRepulsion nuclei * f x ^ 2 = kinetic M.mass f x + M.potential x * f x ^ 2
 have:coulomb nuclei x=R x-∑i,V i x:=by simp [coulomb,nuclei,R,V,v,z,A,B,div_eq_mul_inv]
 simp only [M,molecule,this,kinetic,G,D,e,Fin.sum_univ_three];ring
lemma r0 (f):0 ≤ mean R f:=by unfold mean R;/-> ⊢ 0 ≤ ∫ (x : Fin 3 → Space), (∑ i, ∑ j < i, 1 / ‖x i - x j‖) * f x ^ 2 -/ positivity
lemma t0 (i f):0 ≤ T i f:=by unfold T G;/-> ⊢ 0 ≤ ∫ (x : X), ∑ k, D i k f x ^ 2 / 2 -/ positivity
lemma ab (h:M.IsState f) (i) (c:ℝ) (p:0<c:=by norm_num):At i f ≤ 19*((2*T i f+c^2)/(c*2)):=by
 have a:=(hy (te h) (yz A i) c p).2
 --> a : mean (v (z A i)) f ≤ (2 * T i f + c ^ 2 * N f) / (c * 2)
 have b:=(hy (te h) (yz B i) c p).2
 --> b : mean (v (z B i)) f ≤ (2 * T i f + c ^ 2 * N f) / (c * 2)
 rw [n1 h,mul_one] at a b;unfold At;/-> a : mean (v (z A i)) f ≤ (2 * T i f + c ^ 2) / (c * 2);  b : mean (v (z B i)) f ≤ (2 * T i f + c ^ 2) / (c * 2)  ⊢ 14 * mean (v (z A i)) f + 5 * mean (v (z B i)) f ≤ 19 * ((2 * T i f + c ^ 2) / (c * 2)) -/ linarith
def E:=M.groundEnergy-nuclearRepulsion nuclei
lemma el (h:M.IsState f):E ≤ Q f:=by
 have:M.groundEnergy ≤ M.energy f:=csInf_le ⟨nuclearRepulsion nuclei-600,by
  --> ⊢ nuclearRepulsion nuclei - 600 ∈ lowerBounds (M.energy '' {ψ | M.IsState ψ})
  rintro _ ⟨g,s,rfl⟩;rw [en s,Q,Fin.sum_univ_three];linarith [ab s 0 19,ab s 1 19,ab s 2 19,r0 g]⟩ ⟨f,h,rfl⟩
 unfold E;/-> ⊢ M.groundEnergy - nuclearRepulsion nuclei ≤ Q f -/ linarith [en h]
lemma nor (h:Te f) (p:Pauli 2 f) (n:0<N f):∃g,M.IsState g ∧ N f*Q g ≤ Q f:=by
 obtain ⟨c,q⟩:∃c:ℝ,c^2*N f=1:=⟨(√(N f))⁻¹,by rw [inv_pow,Real.sq_sqrt n.le];/-> ⊢ (N f)⁻¹ * N f = 1 -/ field_simp⟩
 have s:M.IsState (fun x=>c*f x):=⟨contDiff_const.mul h.s,h.c.mul_left,fun i j a b x=>by simp [p i j a b x],by simpa [mul_pow,integral_const_mul,N] using q⟩
 refine ⟨_,s,((te s).q.mul _).le h.q fun x=>?_⟩
 --> x : X
 --> ⊢ N f * (∑ i, (G i (fun x => c * f x) x - V i x * (c * f x) ^ 2) + R x * (c * f x) ^ 2) ≤ ∑ i, (G i f x - V i x * f x ^ 2) + R x * f x ^ 2
 have d (i k:Fin 3):D i k (fun x=>c*f x) x=c*D i k f x:=by rw [dm contDiff_const h.s];/-> ⊢ c * D i k f x + f x * D i k (fun x => c) x = c * D i k f x -/ simp [D]
 conv_rhs=>rw [←one_mul (_+_),←q]
 --> ⊢ … ≤ c ^ 2 * N f * (∑ i, (G i f x - V i x * f x ^ 2) + R x * f x ^ 2)
 simp only [G,d,Fin.sum_univ_three];linarith
lemma var (h:Te f) (p:Pauli 2 f):E*N f ≤ Q f:=by
 rcases (show 0 ≤ N f by unfold N;positivity).eq_or_lt with n|n
 --> n : 0 = N f
 · have this (i:Fin 3):0 ≤ T i f-At i f:=by unfold At;/-> ⊢ 0 ≤ T i f - (14 * mean (v (z A i)) f + 5 * mean (v (z B i)) f) -/ linarith [(hy h (yz A i) 19).2,(hy h (yz B i) 19).2]
   rw [←n,mul_zero];/-> ⊢ 0 ≤ Q f -/ exact add_nonneg (Finset.sum_nonneg fun i _=>this i) (r0 f)
 --> n : 0 < N f
 · obtain ⟨g,s,l⟩:=nor h p n;/-> g : (Fin 3 → Space) → ℝ;  s : M.IsState g;  l : N f * Q g ≤ Q f -/ nlinarith [el s]
lemma ex:∃f,M.IsState f:=by
 let b:ContDiffBump (0:X):=⟨‖e 0 0‖+1,‖e 0 0‖+2,by positivity,by linarith⟩
 let f:X→ℝ:=fun x=>(x 0 0-x 1 0)*b (x∘Equiv.swap 0 1)*b x
 have s:Sm b:=b.contDiff
 have h:Te f:=⟨ContDiff.mul (ContDiff.mul (by fun_prop) (s.comp (contDiff_pi.2 fun i=>contDiff_apply ℝ Space _))) s,b.hasCompactSupport.mul_left⟩
 have p (x):f (x∘Equiv.swap 0 1)= -f x:=by simp [f,Function.comp_def];/-> ⊢ ((((x 1).ofLp 0 - (x 0).ofLp 0) * ↑b fun x_1 => x x_1) * ↑b fun x_1 => x ((Equiv.swap 0 1) x_1)) = -((((x 0).ofLp 0 - (x 1).ofLp 0) * ↑b fun x_1 => x ((Equiv.swap 0 1) x_1)) * ↑b x) -/ ring
 refine (nor h ?_ ?_).imp fun _ h=>h.1
 --> ⊢ Pauli 2 f
 · intro i j;/-> i j : Fin 3  ⊢ i ≠ j → (↑i < 2 ↔ ↑j < 2) → ∀ (x : Fin 3 → Space), f (x ∘ ⇑(Equiv.swap i j)) = -f x -/ fin_cases i <;> fin_cases j <;> simp [p,Equiv.swap_comm (1:Fin 3) 0]
 --> ⊢ 0 < N f
 · refine integral_pos_of_integrable_nonneg_nonzero (x:=e 0 0) (h.s.continuous.pow 2) h.n.1 (fun x=>sq_nonneg _) ?_
   --> ⊢ f (e 0 0) ^ 2 ≠ 0
   have o (x:X) (l:‖x‖ ≤ ‖e 0 0‖):b x=1:=b.one_of_mem_closedBall (by simp [b];/-> x : X;  l : ‖x‖ ≤ ‖e 0 0‖  ⊢ ‖x‖ ≤ ‖e 0 0‖ + 1 -/ linarith)
   simp only [f]
   --> ⊢ (((e 0 0 0).ofLp 0 - (e 0 0 1).ofLp 0) * ↑b (e 0 0 ∘ ⇑(Equiv.swap 0 1)) * ↑b (e 0 0)) ^ 2 ≠ 0
   rw [o _ le_rfl,o (e 0 0∘_) ((pi_norm_le_iff_of_nonneg (norm_nonneg _)).2 fun i=>norm_le_pi_norm (e 0 0) _)]
   --> ⊢ (((e 0 0 0).ofLp 0 - (e 0 0 1).ofLp 0) * 1 * 1) ^ 2 ≠ 0
   simp [e]
lemma e0:E ≤ 0:=by
 obtain ⟨f,s⟩:=ex
 --> f : (Fin 3 → Space) → ℝ;  s : M.IsState f
 have h:=te s
 --> h : Te f
 have L (l:ℝ) (p:0<l):E ≤ l^2*(∑i,T i f)+l*mean R f:=by
  have t:Te (fun x=>f (l•x)):=⟨h.s.comp (by fun_prop),h.c.comp_smul p.ne'⟩
  let c:=|(l^Module.finrank ℝ X)⁻¹|
  have sc {g a} (q:H g a):H (fun x=>g (l•x)) (c*a):=⟨q.1.comp_smul p.ne',by rw [Measure.integral_comp_smul,q.2];/-> g : X → ℝ;  a : ℝ;  q : H g a  ⊢ |(l ^ Module.finrank ℝ X)⁻¹| • a = c * a -/ rfl⟩
  have a:=var t fun i j a b x=>s.2.2.1 i j a b (l•x)
  --> a : (E * N fun x => f (l • x)) ≤ Q fun x => f (l • x)
  rw [N,(sc h.n).2,n1 s,mul_one,mul_comm] at a
  --> a : c * E ≤ Q fun x => f (l • x)
  refine le_of_mul_le_mul_left (a.trans (t.q.le (sc (((hs _ h.t).mul _).add (h.r.mul l))) fun x=>?_)) (by positivity)
  --> x : X
  --> ⊢ ∑ i, (G i (fun x => f (l • x)) x - V i x * f (l • x) ^ 2) + R x * f (l • x) ^ 2 ≤ l ^ 2 * ∑ i, G i f (l • x) + l * (R (l • x) * f (l • x) ^ 2)
  have d (i k:Fin 3):D i k (fun x=>f (l•x)) x= l*D i k f (l•x):=by simp [D,fderiv_comp_smul]
  have r:R x=l*R (l•x):=by
   simp only [R,Finset.mul_sum,Pi.smul_apply,←smul_sub,norm_smul,Real.norm_of_nonneg p.le,←mul_div_assoc,mul_div_mul_left _ _ p.ne']
  have:0 ≤ ∑i:Fin 3,V i x*f (l•x)^2:=by unfold V v;/-> ⊢ 0 ≤ ∑ i, (14 * ‖z A i x‖⁻¹ + 5 * ‖z B i x‖⁻¹) * f (l • x) ^ 2 -/ positivity
  simp only [G,d,r,Fin.sum_univ_three] at this ⊢;/-> this : 0 ≤ V 0 x * f (l • x) ^ 2 + V 1 x * f (l • x) ^ 2 + V 2 x * f (l • x) ^ 2  ⊢ (long) -/ linarith
 have c:Continuous fun l:ℝ=>l^2*(∑i,T i f)+l*mean R f:=by fun_prop
 simpa using ge_of_tendsto (c.continuousWithinAt (s:=Set.Ioi 0) (x:=0)) (eventually_nhdsWithin_of_forall L)
lemma dz (p:0<a) (n:i≠j):D j k (u a (z B i)) x=0:=by
 rw [dl ((yz B i).us p)];/-> ⊢ deriv (fun t => u a (z B i) (x + t • e j k)) 0 = 0 -/ simp [u,z,e,n]
def F (a:ℝ) (f:X→ℝ) (i j:Fin 3) (x:X):=u a (z B i) x*(G j f x-V j x*f x^2)+∑k,f x*D j k f x*D j k (u a (z B i)) x/2
lemma off (h:Te f) (p:0<a) (n:i≠j):∃b,H (F a f i j) b ∧ -180.5*mean (u a (z B i)) f ≤ b:=by
 have s:=(yz B i).us p
 --> s : Sm (u a (z B i))
 have q (c):=hyd h (yz c j) s (u0 _ _) 0 2 19 two_pos (by norm_num) (by simp [dz p n]) (by simp)
 --> q : ∀ (c : Space), Integrable (fun x => u a (z B i) x * v (z c j) x * f x ^ 2) volume ∧ ∫ (x : X), u a (z B i) x * v (z c j) x * f x ^ 2 ≤ (2 * K j (u a (z B i)) f + 19 ^ 2 * mean (u a (z B i)) f) / (19 * 2)
 refine ⟨_,(((h.kin s.continuous j).sub ((hi (q A).1).mul 14)).sub ((hi (q B).1).mul 5)).eq fun x=>?_,?_⟩
 --> x : X
 --> ⊢ u a (z B i) x * G j f x - 14 * (u a (z B i) x * v (z A j) x * f x ^ 2) - 5 * (u a (z B i) x * v (z B j) x * f x ^ 2) = F a f i j x
 · simp [F,dz p n,V];/-> ⊢ … = u a (z B i) x * (G j f x - (14 * v (z A j) x + 5 * v (z B j) x) * f x ^ 2) -/ ring
 --> ⊢ -180.5 * mean (u a (z B i)) f ≤ (K j (u a (z B i)) f - 14 * ∫ (x : X), u a (z B i) x * v (z A j) x * f x ^ 2) - 5 * ∫ (x : X), u a (z B i) x * v (z B j) x * f x ^ 2
 · linarith [(q A).2,(q B).2]
def sp (a:ℝ) (i:Fin 3) (x:X):=spike a ‖z B i x‖
lemma se:sp a i=fun x=>3*a^2*u a (z B i) x^5/4/Real.pi:=by ext x;unfold sp spike u;/-> x : X  ⊢ 3 * a ^ 2 / (4 * Real.pi * √(‖z B i x‖ ^ 2 + a ^ 2) ^ 5) = 3 * a ^ 2 * (√(‖z B i x‖ ^ 2 + a ^ 2))⁻¹ ^ 5 / 4 / Real.pi -/ ring
lemma Te.p (h:Te f) (p:0<a) (i):H (fun x=>sp a i x*f x^2) (mean (sp a i) f):=h.m (by
 --> ⊢ Continuous (sp a i)
 have:=((yz B i).us p).continuous;rw [se];/-> this : Continuous (u a (z B i))  ⊢ Continuous fun x => 3 * a ^ 2 * u a (z B i) x ^ 5 / 4 / Real.pi -/ fun_prop)
lemma ur1 (p:0<a) (y x):‖y x‖*u a y x ≤ 1:=by nlinarith [ur p y x,sq_nonneg (‖y x‖*u a y x-1)]
lemma dia (h:Te f) (p:0<a) (i):∃b,H (F a f i i) b ∧ Real.pi*mean (sp a i) f-590/9*mean (u a (z B i)) f-140/9*mean (v (z A i)) f ≤ b:=by
 have Z:=yz B i
 --> Z : Y i (z B i)
 have s:=Z.us p
 --> s : Sm (u a (z B i))
 have q:=hyd h Z s (u0 _ _) (fun x=>u a (z B i) x^3) 1 10 one_pos (by norm_num) (fun _ _=>Z.ud p) (fun x=>by nlinarith [ur p (z B i) x,u0 a (z B i) x])
 --> q : Integrable (fun x => u a (z B i) x * v (z B i) x * f x ^ 2) volume ∧ ∫ (x : X), u a (z B i) x * v (z B i) x * f x ^ 2 ≤ (2 * K i (u a (z B i)) f + 10 ^ 2 * mean (u a (z B i)) f) / (10 * 1)
 have I:=(hy h (yz A i) 1).1
 --> I : H (fun x => v (z A i) x * f x ^ 2) (mean (v (z A i)) f)
 have J:=hi (I.1.bdd_mul (c:=a⁻¹) s.continuous.aestronglyMeasurable (.of_forall fun x=>by rw [Real.norm_of_nonneg (u0 ..)];/-> x : X  ⊢ u a (z B i) x ≤ a⁻¹ -/ exact ua p _ _))
 --> J : H (fun x => u a (z B i) x * (v (z A i) x * f x ^ 2)) (∫ (x : X), u a (z B i) x * (v (z A i) x * f x ^ 2))
 have l:=(J.mul 0.9).le (I.add (h.m s.continuous)) (fun x=>by
  --> x : X
  --> ⊢ 0.9 * (u a (z B i) x * (v (z A i) x * f x ^ 2)) ≤ v (z A i) x * f x ^ 2 + u a (z B i) x * f x ^ 2
  have d:‖B-A‖^2=0.81:=by rw [ns];simp [A,B];/-> ⊢ (0.663 + 0.237) ^ 2 = 0.81 -/ norm_num
  have t:=norm_sub_le (z A i x) (z B i x)
  --> t : ‖z A i x - z B i x‖ ≤ ‖z A i x‖ + ‖z B i x‖
  rw [show z A i x-z B i x=B-A by simp [z]] at t
  --> t : ‖B - A‖ ≤ ‖z A i x‖ + ‖z B i x‖
  have t:0.9 ≤ ‖z A i x‖+‖z B i x‖:=by nlinarith [norm_nonneg (B-A)]
  have b:‖z A i x‖*v (z A i) x ≤ 1:=mul_inv_le_one
  have U:=u0 a (z B i) x
  --> U : 0 ≤ u a (z B i) x
  have W:=v0 (z A i) x
  --> W : 0 ≤ v (z A i) x
  linear_combination (u a (z B i) x*v (z A i) x*f x^2)*t+(u a (z B i) x*f x^2)*b+(v (z A i) x*f x^2)*ur1 p (z B i) x)
 --> l : 0.9 * ∫ (x : X), u a (z B i) x * (v (z A i) x * f x ^ 2) ≤ mean (v (z A i)) f + mean (u a (z B i)) f
 have s3:=s.mul (s.mul s)
 --> s3 : ContDiff ℝ ↑⊤ fun x => u a (z B i) x * (u a (z B i) x * u a (z B i) x)
 refine ⟨_,(((((h.kin s.continuous i).sub (J.mul 14)).sub ((hi q.1).mul 5)).add ((h.p p i).mul Real.pi)).sub ((hs .univ fun k=>ibp h ((Z.cs k).mul s3) i k).mul (1/4))).eq fun x=>?_,?_⟩
 --> x : X
 --> ⊢ u a (z B i) x * G i f x - 14 * (u a (z B i) x * (v (z A i) x * f x ^ 2)) - 5 * (u a (z B i) x * v (z B i) x * f x ^ 2) + Real.pi * (sp a i x * f x ^ 2) - 1 / 4 * ∑ i_1, (D i i_1 (fun x => (z B i x).ofLp i_1 * (u a (z B i) x * (u a (z B i) x * u a (z B i) x))) x * f x ^ 2 + 2 * ((z B i x).ofLp i_1 * (u a (z B i) x * (u a (z B i) x * u a (z B i) x))) * f x * D i i_1 f x) = F a f i i x
 · have w:=uq p (z B i) x
   --> w : (‖z B i x‖ ^ 2 + a ^ 2) * u a (z B i) x ^ 2 = 1
   have b:Real.pi*sp a i x=3*a^2*u a (z B i) x^5/4:=by rw [se];/-> ⊢ Real.pi * (fun x => 3 * a ^ 2 * u a (z B i) x ^ 5 / 4 / Real.pi) x = 3 * a ^ 2 * u a (z B i) x ^ 5 / 4 -/ field_simp
   rw [ns] at w
   --> w : ((z B i x).ofLp 0 ^ 2 + (z B i x).ofLp 1 ^ 2 + (z B i x).ofLp 2 ^ 2 + a ^ 2) * u a (z B i) x ^ 2 = 1
   simp only [F,V,dm (Z.cs _) s3,dm s (s.mul s),dm s s,Z.cd,Z.ud p,Fin.sum_univ_three]
   linear_combination f x^2*b+3/4*u a (z B i) x^3*f x^2*w
 --> ⊢ … ≤ ((K i (u a (z B i)) f - 14 * ∫ (x : X), u a (z B i) x * (v (z A i) x * f x ^ 2)) - 5 * ∫ (x : X), u a (z B i) x * v (z B i) x * f x ^ 2) + Real.pi * mean (sp a i) f - 1 / 4 * ∑ i, 0
 · rw [Finset.sum_const_zero];/-> ⊢ … ≤ … - 1 / 4 * 0 -/ linarith [q.2]
lemma row (h:M.IsState f) (p:0<a) (c:ℝ) (c0:0<c) (i):∃b,H (fun x=>∑j,F a f i j x) b ∧ Real.pi*mean (sp a i) f-3979/9*((2*T i f+c^2)/(c*2)) ≤ b:=by
 have t:=te h
 --> t : Te f
 obtain ⟨_,a0,b0⟩:=dia t p i
 --> a0 : H (F a f i i) w✝
 --> b0 : Real.pi * mean (sp a i) f - 590 / 9 * mean (u a (z B i)) f - 140 / 9 * mean (v (z A i)) f ≤ w✝
 obtain ⟨_,a1,b1⟩:=off t p (show i≠i+1 by omega)
 --> a0 : H (F a f i i) w✝¹
 --> b0 : Real.pi * mean (sp a i) f - 590 / 9 * mean (u a (z B i)) f - 140 / 9 * mean (v (z A i)) f ≤ w✝¹
 --> a1 : H (F a f i (i + 1)) w✝;  b1 : -180.5 * mean (u a (z B i)) f ≤ w✝
 obtain ⟨_,a2,b2⟩:=off t p (show i≠i+2 by omega)
 --> a0 : H (F a f i i) w✝²
 --> b0 : Real.pi * mean (sp a i) f - 590 / 9 * mean (u a (z B i)) f - 140 / 9 * mean (v (z A i)) f ≤ w✝²
 --> a1 : H (F a f i (i + 1)) w✝¹;  b1 : -180.5 * mean (u a (z B i)) f ≤ w✝¹;  a2 : H (F a f i (i + 2)) w✝
 --> b2 : -180.5 * mean (u a (z B i)) f ≤ w✝
 have q:=hy t (yz A i) c c0
 --> q : H (fun x => v (z A i) x * f x ^ 2) (mean (v (z A i)) f) ∧ mean (v (z A i)) f ≤ (2 * T i f + c ^ 2 * N f) / (c * 2)
 have r:=hy t (yz B i) c c0
 --> r : H (fun x => v (z B i) x * f x ^ 2) (mean (v (z B i)) f) ∧ mean (v (z B i)) f ≤ (2 * T i f + c ^ 2 * N f) / (c * 2)
 rw [n1 h,mul_one] at q r
 --> q : H (fun x => v (z A i) x * f x ^ 2) (mean (v (z A i)) f) ∧ mean (v (z A i)) f ≤ (2 * T i f + c ^ 2) / (c * 2)
 --> r : H (fun x => v (z B i) x * f x ^ 2) (mean (v (z B i)) f) ∧ mean (v (z B i)) f ≤ (2 * T i f + c ^ 2) / (c * 2)
 have:mean (u a (z B i)) f ≤ mean (v (z B i)) f:=by
  refine integral_mono_ae (t.m ((yz B i).us p).continuous).1 r.1.1 ?_
  --> ⊢ (fun x => u a (z B i) x * f x ^ 2) ≤ᵐ[volume] fun x => v (z B i) x * f x ^ 2
  filter_upwards [show ∀ᵐx:X,x i≠B from Measure.ae_eval_ne (fun _:Fin 3=>(volume:Measure Space)) i B] with x n
  --> x : Fin 3 → Space;  n : x i ≠ B  ⊢ u a (z B i) x * f x ^ 2 ≤ v (z B i) x * f x ^ 2
  exact mul_le_mul_of_nonneg_right (inv_anti₀ (norm_pos_iff.2 (sub_ne_zero.2 n)) (Real.le_sqrt_of_sq_le (le_add_of_nonneg_right (sq_nonneg a)))) (sq_nonneg _)
 refine ⟨_,((a0.add a1).add a2).eq fun x=>?_,by linarith [q.2,r.2]⟩
 --> x : X  ⊢ F a f i i x + F a f i (i + 1) x + F a f i (i + 2) x = ∑ j, F a f i j x
 fin_cases i <;> simp [Fin.sum_univ_three] <;> ring
lemma db (p:0<a):|D j k (u a (z B i)) x| ≤ a⁻¹^2:=by
 by_cases n:i=j
 --> n : i = j
 · subst n
   --> ⊢ |D i k (u a (z B i)) x| ≤ a⁻¹ ^ 2
   have U:=u0 a (z B i) x
   --> U : 0 ≤ u a (z B i) x
   rw [(yz B i).ud p,abs_mul,abs_neg,abs_pow,abs_of_nonneg U]
   --> ⊢ |(z B i x).ofLp k| * u a (z B i) x ^ 3 ≤ a⁻¹ ^ 2
   have b:|z B i x k| ≤ ‖z B i x‖:=PiLp.norm_apply_le (z B i x) k
   linear_combination u a (z B i) x^3*b+u a (z B i) x^2*ur1 p (z B i) x+pow_le_pow_left₀ U (ua p _ _) 2
 --> n : ¬i = j
 · rw [dz p n,abs_zero];/-> ⊢ 0 ≤ a⁻¹ ^ 2 -/ positivity
lemma euler (p:0<a) (S:Finset (Fin 3)) (sy:∀i j:Fin 3,(i.val<2↔j.val<2)→∀k,k∈S↔Equiv.swap i j k∈S):
 ∃ε>0,∀f,M.IsState f→M.energy f ≤ M.groundEnergy+ε→Q f ≤ 0.01 ∧ ∀b,H (fun x=>∑i∈S,∑j,F a f i j x) b→b ≤ 1:=by
 let U:X→ℝ:=fun x=>∑i∈S,u a (z B i) x
 let m:=∑i∈S,a⁻¹
 let n:=∑i∈S,a⁻¹^2
 have m0:0 ≤ m:=by positivity
 obtain ⟨t,tp,tl⟩:=exists_pos_mul_lt one_pos (m+6000*m^2+9*n^2)
 --> t : ℝ;  tp : 0 < t;  tl : (m + 6000 * m ^ 2 + 9 * n ^ 2) * t < 1
 refine ⟨min t 0.01,by positivity,fun f s l=>?_⟩
 --> f : (Fin 3 → Space) → ℝ;  s : M.IsState f;  l : M.energy f ≤ M.groundEnergy + min t 1e-2
 have h:=te s
 --> h : Te f
 have l:Q f ≤ E+min t 0.01:=by unfold E;/-> ⊢ Q f ≤ M.groundEnergy - nuclearRepulsion nuclei + min t 1e-2 -/ linarith [en s]
 have q:Q f ≤ 0.01:=by linarith [e0,min_le_right t 0.01]
 refine ⟨q,fun b I=>?_⟩
 --> b : ℝ;  I : H (fun x => ∑ i ∈ S, ∑ j, F a f i j x) b
 have tb:∑i,T i f ≤ 3000:=by
  simp only [Q,Fin.sum_univ_three] at q ⊢;/-> q : T 0 f - At 0 f + (T 1 f - At 1 f) + (T 2 f - At 2 f) + mean R f ≤ 1e-2  ⊢ T 0 f + T 1 f + T 2 f ≤ 3000 -/ linarith [ab s 0 38,ab s 1 38,ab s 2 38,r0 f]
 have U0 (x):0 ≤ U x:=Finset.sum_nonneg fun _ _=>u0 ..
 have U1 (x):U x ≤ m:=Finset.sum_le_sum fun _ _=>ua p _ _
 have ws:Sm (fun x=>1-t*U x):=contDiff_const.sub (contDiff_const.mul (ContDiff.sum fun i _=>(yz B i).us p))
 let g:X→ℝ:=fun x=>(1-t*U x)*f x
 have tg:Te g:=⟨ws.mul h.s,h.c.mul_left⟩
 have gl (x):g x^2 ≤ f x^2:=by
  have:0 ≤ t*(6000*m^2+9*n^2):=by positivity
  have a:t*U x ≤ 1:=by nlinarith only [this,tl,tp,U1 x]
  have:(1-t*U x)^2 ≤ 1:=by nlinarith only [a,mul_nonneg tp.le (U0 x)]
  simp only [g];/-> ⊢ ((1 - t * U x) * f x) ^ 2 ≤ f x ^ 2 -/ linear_combination f x^2*this
 have va:=var tg (fun i j a b x=>by
  --> p : 0 < a✝;  I : H (fun x => ∑ i ∈ S, ∑ j, F a✝ f i j x) b✝;  i j : Fin 3;  a : i ≠ j
  --> b : ↑i < 2 ↔ ↑j < 2;  x : Fin 3 → Space  ⊢ g (x ∘ ⇑(Equiv.swap i j)) = -g x
  have:U (x∘Equiv.swap i j)=U x:=Finset.sum_equiv (Equiv.swap i j) (sy i j b) (fun _ _=>rfl)
  simp [g,this,s.2.2.1 i j a b x])
 --> va : E * N g ≤ Q g
 have key:=tg.q.le ((h.q.sub (I.mul (2*t))).add ((((hs .univ h.t).mul (2*m^2)).add (h.n.mul (9*n^2))).mul (t^2))) (fun x=>by
  --> x : X
  --> ⊢ ∑ i, (G i g x - V i x * g x ^ 2) + R x * g x ^ 2 ≤ ∑ i, (G i f x - V i x * f x ^ 2) + R x * f x ^ 2 - 2 * t * ∑ i ∈ S, ∑ j, F a f i j x + t ^ 2 * (2 * m ^ 2 * ∑ i, G i f x + 9 * n ^ 2 * f x ^ 2)
  let d (j k):=∑i∈S,D j k (u a (z B i)) x
  have dg (j k):D j k g x=(1-t*U x)*D j k f x-t*f x*d j k:=by
   have w:=(((HasFDerivAt.fun_sum (u:=S) fun i _=>df ((yz B i).us p) x).const_mul t).const_sub 1).fderiv
   --> w : fderiv ℝ (fun x => 1 - t * ∑ i ∈ S, u a (z B i) x) x = -(t • ∑ i ∈ S, fderiv ℝ (u a (z B i)) x)
   rw [dm ws h.s];simp only [D,U,d,w];simp;/-> ⊢ (1 - t * ∑ i ∈ S, u a (z B i) x) * (fderiv ℝ f x) (e j k) + -(f x * (t * ∑ i ∈ S, (fderiv ℝ (u a (z B i)) x) (e j k))) = (1 - t * ∑ i ∈ S, u a (z B i) x) * (fderiv ℝ f x) (e j k) - t * f x * ∑ i ∈ S, (fderiv ℝ (u a (z B i)) x) (e j k) -/ ring
  have w (j):G j g x-V j x*g x^2 ≤ G j f x-V j x*f x^2-2*t*(∑i∈S,F a f i j x)+t^2*(2*m^2*G j f x+3*n^2*f x^2):=by
   have r:∑i∈S,F a f i j x=U x*(G j f x-V j x*f x^2)+∑k,f x*D j k f x*d j k/2:=by
    simp only [F,U,d,Fin.sum_univ_three,Finset.sum_add_distrib,Finset.sum_mul,Finset.mul_sum,Finset.sum_div]
   have o (k):(U x*D j k f x+f x*d j k)^2 ≤ 2*m^2*D j k f x^2+2*n^2*f x^2:=by
    have:|d j k| ≤ n:=(Finset.abs_sum_le_sum_abs _ _).trans (Finset.sum_le_sum fun _ _=>db p)
    have:=pow_le_pow_left₀ (abs_nonneg _) this 2
    --> this : |d j k| ^ 2 ≤ n ^ 2
    rw [sq_abs] at this
    --> this : d j k ^ 2 ≤ n ^ 2
    linear_combination 2*f x^2*this+2*D j k f x^2*pow_le_pow_left₀ (U0 x) (U1 x) 2+sq_nonneg (U x*D j k f x-f x*d j k)
   have:0 ≤ V j x*(t*U x*f x)^2:=by unfold V v;/-> ⊢ 0 ≤ (14 * ‖z A j x‖⁻¹ + 5 * ‖z B j x‖⁻¹) * (t * U x * f x) ^ 2 -/ positivity
   rw [r];simp only [G,dg,Fin.sum_univ_three];simp only [g]
   linear_combination t^2/2*(o 0+o 1+o 2)+this
  have:0 ≤ R x:=by unfold R;/-> ⊢ 0 ≤ ∑ i, ∑ j < i, 1 / ‖x i - x j‖ -/ positivity
  simp only [Fin.sum_univ_three,Finset.sum_add_distrib]
  --> ⊢ G 0 g x - V 0 x * g x ^ 2 + (G 1 g x - V 1 x * g x ^ 2) + (G 2 g x - V 2 x * g x ^ 2) + R x * g x ^ 2 ≤ G 0 f x - V 0 x * f x ^ 2 + (G 1 f x - V 1 x * f x ^ 2) + (G 2 f x - V 2 x * f x ^ 2) + R x * f x ^ 2 - 2 * t * (∑ x_1 ∈ S, F a f x_1 0 x + ∑ x_1 ∈ S, F a f x_1 1 x + ∑ x_1 ∈ S, F a f x_1 2 x) + t ^ 2 * (2 * m ^ 2 * (G 0 f x + G 1 f x + G 2 f x) + 9 * n ^ 2 * f x ^ 2)
  linear_combination w 0+w 1+w 2+R x*gl x)
 --> key : Q g ≤ Q f - 2 * t * b + t ^ 2 * (2 * m ^ 2 * ∑ i, T i f + 9 * n ^ 2 * N f)
 have nn:=mul_le_mul_of_nonpos_left (tg.n.le h.n gl) e0
 --> nn : E * N f ≤ E * N g
 rw [n1 s] at nn key
 --> key : Q g ≤ Q f - 2 * t * b + t ^ 2 * (2 * m ^ 2 * ∑ i, T i f + 9 * n ^ 2 * 1);  nn : E * 1 ≤ E * N g
 refine le_of_mul_le_mul_left ?_ tp
 --> ⊢ t * b ≤ t * 1
 linear_combination (key+nn+va+l+min_le_left t 0.01+2*t^2*m^2*tb+t^2*m0+t*tl.le)/2
lemma fin (p:0<a):M.groundValue (mean (spinSum 2 fun y=>spike a ‖y-B‖))∈Set.Icc (-7306) 11900:=by
 obtain ⟨c,c0,C⟩:=euler p {0,1} (by decide)
 --> c : ℝ;  c0 : c > 0
 --> C : ∀ (f : (Fin 3 → Space) → ℝ), M.IsState f → M.energy f ≤ M.groundEnergy + c → Q f ≤ 1e-2 ∧ ∀ (b : ℝ), H (fun x => ∑ i ∈ {0, 1}, ∑ j, F a f i j x) b → b ≤ 1
 obtain ⟨d,d0,L⟩:=euler p {2} (by decide)
 --> d : ℝ;  d0 : d > 0
 --> L : ∀ (f : (Fin 3 → Space) → ℝ), M.IsState f → M.energy f ≤ M.groundEnergy + d → Q f ≤ 1e-2 ∧ ∀ (b : ℝ), H (fun x => ∑ i ∈ {2}, ∑ j, F a f i j x) b → b ≤ 1
 set O:(X→ℝ)→ℝ:=mean (spinSum 2 fun y=>spike a ‖y-B‖)
 --> ⊢ M.groundValue O ∈ Set.Icc (-7306) 11900
 have o {f} (h:Te f):O f=mean (sp a 0) f+mean (sp a 1) f-mean (sp a 2) f:=by
  refine ((((h.p p 0).add (h.p p 1)).sub (h.p p 2)).eq fun x=>?_).2
  --> x : X
  --> ⊢ sp a 0 x * f x ^ 2 + sp a 1 x * f x ^ 2 - sp a 2 x * f x ^ 2 = spinSum 2 (fun y => spike a ‖y - B‖) x * f x ^ 2
  simp only [spinSum,Fin.sum_univ_three];simp [sp,z];/-> ⊢ spike a ‖x 0 - B‖ * f x ^ 2 + spike a ‖x 1 - B‖ * f x ^ 2 - spike a ‖x 2 - B‖ * f x ^ 2 = (spike a ‖x 0 - B‖ + spike a ‖x 1 - B‖ + -spike a ‖x 2 - B‖) * f x ^ 2 -/ ring
 have P (i f):0 ≤ mean (sp a i) f:=by unfold mean sp spike;/-> ⊢ 0 ≤ ∫ (x : Fin 3 → Space), 3 * a ^ 2 / (4 * Real.pi * √(‖z B i x‖ ^ 2 + a ^ 2) ^ 5) * f x ^ 2 -/ positivity
 have pi (i f):=mul_le_mul_of_nonneg_right Real.pi_gt_d6.le (P i f)
 --> pi : ∀ (i : Fin 3) (f : (Fin 3 → Space) → ℝ), 3.141592 * mean (sp a i) f ≤ Real.pi * mean (sp a i) f
 let S:Set ℝ:={b|∃ε>0,∀f,M.IsState f→M.energy f ≤ M.groundEnergy+ε→b ≤ O f}
 have lo:-7306∈S:=⟨d,d0,fun f s l=>by
  --> f : (Fin 3 → Space) → ℝ;  s : M.IsState f;  l : M.energy f ≤ M.groundEnergy + d  ⊢ -7306 ≤ O f
  obtain ⟨q,r⟩:=L f s l
  --> q : Q f ≤ 1e-2;  r : ∀ (b : ℝ), H (fun x => ∑ i ∈ {2}, ∑ j, F a f i j x) b → b ≤ 1
  choose b I J using row s p 52 (by norm_num)
  --> b : Fin 3 → ℝ;  I : ∀ (i : Fin 3), H (fun x => ∑ j, F a f i j x) (b i)
  --> J : ∀ (i : Fin 3), Real.pi * mean (sp a i) f - 3979 / 9 * ((2 * T i f + 52 ^ 2) / (52 * 2)) ≤ b i
  have:=r _ (hs _ I)
  --> this : ∑ i ∈ {2}, b i ≤ 1
  simp at this
  --> this : b 2 ≤ 1
  rw [Q,Fin.sum_univ_three] at q
  --> q : T 0 f - At 0 f + (T 1 f - At 1 f) + (T 2 f - At 2 f) + mean R f ≤ 1e-2
  linarith [o (te s),J 2,pi 2 f,P 0 f,P 1 f,r0 f,ab s 0 19,ab s 1 19,ab s 2 52]⟩
 have up:∀b∈S,b ≤ 11900:=by
  rintro w ⟨ε,ep,W⟩
  --> w ε : ℝ;  ep : ε > 0
  --> W : ∀ (f : (Fin 3 → Space) → ℝ), M.IsState f → M.energy f ≤ M.groundEnergy + ε → w ≤ O f  ⊢ w ≤ 11900
  obtain ⟨_,⟨f,s,rfl⟩,l⟩:=Real.lt_sInf_add_pos (Set.Nonempty.image M.energy (s:={f|M.IsState f}) ex) (lt_min ep c0)
  --> f : (Fin 3 → Space) → ℝ;  s : f ∈ {f | M.IsState f}
  --> l : M.energy f < sInf (M.energy '' {f | M.IsState f}) + min ε c
  change _<M.groundEnergy+_ at l
  --> l : M.energy f < M.groundEnergy + min ε c
  have W:=W f s (by linarith [min_le_left ε c])
  --> W : w ≤ O f
  obtain ⟨q,r⟩:=C f s (by linarith [min_le_right ε c])
  --> q : Q f ≤ 1e-2;  r : ∀ (b : ℝ), H (fun x => ∑ i ∈ {0, 1}, ∑ j, F a f i j x) b → b ≤ 1
  choose b I J using row s p (42) (by norm_num)
  --> b : Fin 3 → ℝ;  I : ∀ (i : Fin 3), H (fun x => ∑ j, F a f i j x) (b i)
  --> J : ∀ (i : Fin 3), Real.pi * mean (sp a i) f - 3979 / 9 * ((2 * T i f + 42 ^ 2) / (42 * 2)) ≤ b i
  have:=r _ (hs _ I)
  --> this : ∑ i ∈ {0, 1}, b i ≤ 1
  simp at this
  --> this : b 0 + b 1 ≤ 1
  rw [Q,Fin.sum_univ_three] at q
  --> q : T 0 f - At 0 f + (T 1 f - At 1 f) + (T 2 f - At 2 f) + mean R f ≤ 1e-2
  linarith [o (te s),J 0,J 1,pi 0 f,pi 1 f,P 2 f,r0 f,ab s 0 (42),ab s 1 (42),ab s 2 19]
 exact ⟨le_csSup ⟨_,up⟩ lo,csSup_le ⟨_,lo⟩ up⟩
lemma res:-7306 ≤ quantity ∧ quantity ≤ 11900:=by
 have h:=eventually_nhdsWithin_of_forall (a:=(0:ℝ)) (s:=Set.Ioi 0) fun a p=>fin (a:=a) p
 --> h : ∀ᶠ (x : ℝ) in nhdsWithin 0 (Set.Ioi 0), M.groundValue (mean (spinSum 2 fun y => spike x ‖y - B‖)) ∈ Set.Icc (-7306) 11900
 have l:=h.mono fun _ h=>h.1
 --> l : ∀ᶠ (x : ℝ) in nhdsWithin 0 (Set.Ioi 0), -7306 ≤ M.groundValue (mean (spinSum 2 fun y => spike x ‖y - B‖))
 have u:=h.mono fun _ h=>h.2
 --> u : ∀ᶠ (x : ℝ) in nhdsWithin 0 (Set.Ioi 0), M.groundValue (mean (spinSum 2 fun y => spike x ‖y - B‖)) ≤ 11900
 exact ⟨Filter.le_liminf_of_le (Filter.isCoboundedUnder_ge_of_eventually_le _ u) l,Filter.liminf_le_of_frequently_le u.frequently ⟨_,l⟩⟩
end W
theorem main : Facts → Claim (-7306) ∧ ¬Claim (11900.1) :=
 fun _=>⟨W.res.1,by unfold Claim;/-> ⊢ ¬11900.1 ≤ quantity -/ linarith [W.res.2]⟩
```
